# B₂H₃⁶⁺: pole strength: bounds proved in Lean

## Problem

I want rigorous lower and upper bounds on the pole strength for removing an electron from B₂H₃⁶⁺ in a planar arrangement. That is the squared norm of the Dyson spin orbital, so it lies between 0 and 1. The initial state is the lowest with total spin 1/2 and a wave function that is odd under (x, y, z) → (x, y, -z). The final state has one electron fewer, and is the lowest with total spin 0 and a wave function that is even under (x, y, z) → (x, y, -z). The Hamiltonian is the nonrelativistic Coulomb one, with fixed point nuclei, and the energy includes their repulsion. The Lean file below gives their positions in bohr.

## Result

The exact value is between 0 and 1.000000000000000000000000000000000000000000000000000000000000000000000000000000….

## The claim in Lean 4

```lean
import Mathlib

open MeasureTheory

abbrev Space := EuclideanSpace ℝ (Fin 3)

/-- `N` quantum particles: their masses, their potential energy, and a condition on their wave function. -/
structure Particles (N : ℕ) where
  mass : Fin N → ℝ
  potential : (Fin N → Space) → ℝ
  Allowed : ((Fin N → Space) → ℝ) → Prop

def Particles.IsState {N : ℕ} (S : Particles N) (ψ : (Fin N → Space) → ℝ) : Prop :=
  ContDiff ℝ (⊤ : ℕ∞) ψ ∧ HasCompactSupport ψ ∧ S.Allowed ψ ∧ ∫ x, ψ x ^ 2 = 1

noncomputable def kinetic {N : ℕ} (mass : Fin N → ℝ) (ψ : (Fin N → Space) → ℝ)
    (x : Fin N → Space) : ℝ :=
  ∑ i, ∑ k, fderiv ℝ ψ x (Pi.single i (EuclideanSpace.single k 1)) ^ 2 / (2 * mass i)

noncomputable def Particles.energy {N : ℕ} (S : Particles N) (ψ : (Fin N → Space) → ℝ) : ℝ :=
  ∫ x, (kinetic S.mass ψ x + S.potential x * ψ x ^ 2)

noncomputable def Particles.groundEnergy {N : ℕ} (S : Particles N) : ℝ :=
  sInf (S.energy '' {ψ | S.IsState ψ})

/-- The Pauli principle for electrons, of which the first `up` have spin up and the rest spin down. -/
def Pauli {N : ℕ} (up : ℕ) (ψ : (Fin N → Space) → ℝ) : Prop :=
  ∀ i j : Fin N, i ≠ j → (i.val < up ↔ j.val < up) → ∀ x, ψ (x ∘ Equiv.swap i j) = -ψ x

/-- The Coulomb energy of electrons at `x`, among nuclei given as (charge, position). -/
noncomputable def coulomb {N : ℕ} (nuclei : List (ℝ × Space)) (x : Fin N → Space) : ℝ :=
  ∑ i, ((∑ j ∈ Finset.Iio i, 1 / ‖x i - x j‖) - (nuclei.map fun n => n.1 / ‖x i - n.2‖).sum)

/-- The Coulomb repulsion of the nuclei, with each pair counted once. -/
noncomputable def nuclearRepulsion : List (ℝ × Space) → ℝ
  | [] => 0
  | n :: rest => (rest.map fun m => n.1 * m.1 / ‖n.2 - m.2‖).sum + nuclearRepulsion rest

/-- `N` electrons, `up` of them with spin up, among fixed nuclei. -/
noncomputable def molecule (N up : ℕ) (nuclei : List (ℝ × Space)) : Particles N where
  mass _ := 1
  potential x := coulomb nuclei x + nuclearRepulsion nuclei
  Allowed := Pauli up

/-- The same particles, with a further condition on their wave function. -/
def Particles.restrict {N : ℕ} (S : Particles N) (P : ((Fin N → Space) → ℝ) → Prop) : Particles N :=
  { S with Allowed := fun ψ => S.Allowed ψ ∧ P ψ }

/-- The same particles, with `V` added to their potential energy. -/
def Particles.perturb {N : ℕ} (S : Particles N) (V : (Fin N → Space) → ℝ) : Particles N :=
  { S with potential := fun x => S.potential x + V x }

/-- The energy levels, by the min-max principle. They are counted from 0, with multiplicity. -/
noncomputable def Particles.level {N : ℕ} (S : Particles N) (k : ℕ) : ℝ :=
  sInf {E | ∃ ψ : Fin (k + 1) → (Fin N → Space) → ℝ, ∀ c : Fin (k + 1) → ℝ, ∑ a, c a ^ 2 = 1 →
    S.IsState (∑ a, c a • ψ a) ∧ S.energy (∑ a, c a • ψ a) ≤ E}

noncomputable def mean {N : ℕ} (f ψ : (Fin N → Space) → ℝ) : ℝ :=
  ∫ x, f x * ψ x ^ 2

/-- The value of `A` in the ground state, or its least value if there are several: the lower limit of
`A ψ` as the energy of `ψ` tends to the lowest. -/
noncomputable def Particles.groundValue {N : ℕ} (S : Particles N) (A : ((Fin N → Space) → ℝ) → ℝ) : ℝ :=
  sSup {a | ∃ ε > 0, ∀ ψ, S.IsState ψ → S.energy ψ ≤ S.groundEnergy + ε → a ≤ A ψ}

/-- Fock's condition that the spin can't be raised. With `Pauli up`, it makes the total spin exactly `up - N / 2`. -/
def PureSpin {N : ℕ} (up : ℕ) (ψ : (Fin N → Space) → ℝ) : Prop :=
  ∀ j : Fin N, up ≤ j.val → ∀ x, ψ x = ∑ i : Fin N with i.val < up, ψ (x ∘ Equiv.swap i j)

/-- Applying `g` to all the positions at once multiplies `ψ` by `s`. -/
def HasSign {N : ℕ} (g : Space → Space) (s : ℝ) (ψ : (Fin N → Space) → ℝ) : Prop :=
  ∀ x, ψ (g ∘ x) = s * ψ x

/-- The value of `A` between the lowest states of `S` and `T`: the lower limit of `A ψ φ` as the
energies of `ψ` and `φ` tend to the lowest. -/
noncomputable def transitionValue {N M : ℕ} (S : Particles N) (T : Particles M)
    (A : ((Fin N → Space) → ℝ) → ((Fin M → Space) → ℝ) → ℝ) : ℝ :=
  sSup {a | ∃ ε > 0, ∀ ψ φ, S.IsState ψ → T.IsState φ →
    S.energy ψ ≤ S.groundEnergy + ε → T.energy φ ≤ T.groundEnergy + ε → a ≤ A ψ φ}

noncomputable def nuclei : List (ℝ × Space) :=
  [(5, !₂[-0.098, 1.455, 0]), (5, !₂[0.553, -1.131, 0]), (1, !₂[-0.684, -3.954, 0]),
   (1, !₂[-1.447, -1.131, 0]), (1, !₂[-0.144, 3.469, 0])]

noncomputable def before : Particles 7 :=
  (molecule 7 4 nuclei).restrict fun ψ =>
    PureSpin 4 ψ ∧
    HasSign (fun r => !₂[r 0, r 1, -r 2]) (-1) ψ

noncomputable def after : Particles 6 :=
  (molecule 6 3 nuclei).restrict fun ψ =>
    PureSpin 3 ψ ∧
    HasSign (fun r => !₂[r 0, r 1, -r 2]) 1 ψ

noncomputable def quantity : ℝ :=
  transitionValue before after fun ψ φ =>
    4 * ∫ r : Space, (∫ x, φ x * ψ (Fin.cons r x)) ^ 2

def Claim (bound : ℝ) : Prop :=
  bound ≤ quantity
```

No numerical facts are assumed, so `Facts` below is just `True`.

## Proof

Comments that start with `-->` or `/->` are Lean's own output: what is new in the first goal and its hypotheses before the next tactic, apart from very long entries. In them, … is a subterm that hasn't changed since that goal or hypothesis was last shown.

```lean
-- Left out here: 764 repetitive declarations (Config, unit, unitOf, …, trial_internal).
section
open QM

theorem pole_le {ψ : Config 7 → ℝ} {φ : Config 6 → ℝ} (hs : before.IsState ψ) (ht : after.IsState φ) :
    4 * ∫ r : Space, (∫ x, φ x * ψ (Fin.cons r x)) ^ 2 ≤ 1 := by
  have hψ : Test ψ := ⟨hs.1, hs.2.1⟩
  have hφ : Test φ := ⟨ht.1, ht.2.1⟩
  have hP : Pauli 4 ψ := hs.2.2.1.1
  have wφ : Weight φ := by fun_prop
  let f : Space → ℝ := fun r => ∫ x, φ x * ψ (Fin.cons r x)
  have hc : Continuous (fun p : Space × Config 6 => (Fin.cons p.1 p.2 : Config 7)) := by fun_prop
  have hf : Rapid f := ⟨Slice.measurable_overlap (P := fun r x => (Fin.cons r x : Config 7)) hc.measurable hψ.rapid wφ,
    fun m => (Slice.overlap_bound hψ.rapid wφ 1 m zero_le_one).imp
    fun _ hC z => hC _ _ (norm_nonneg z) (fun y => by simpa using (Reduce.norm_le 0 z y).2)
      fun y => by simpa using (Reduce.norm_le 0 z y).1⟩
  change 4 * ∫ r, f r ^ 2 ≤ 1
  have wf : Weight f := by fun_prop
  have h1 := spinRdm₁_le 0 hP hψ.rapid hf
  --> h1 : spinRdm₁ 4 ψ 0 f f ≤ (∫ (y : Space), f y ^ 2) * ∫ (x : Config 7), ψ x ^ 2
  have h2 : spinRdm₁ 4 ψ 0 f f = 4 * rdm₁ ψ 0 f f := by
    rw [spinRdm₁, Finset.sum_congr rfl (g := fun _ => rdm₁ ψ 0 f f)]
    --> ⊢ ∑ x with spin 4 x = 0, rdm₁ ψ 0 f f = 4 * rdm₁ ψ 0 f f
    · rw [Finset.sum_const, card_spin (by norm_num)]; /-> ⊢ spinCount 7 4 0 • rdm₁ ψ 0 f f = 4 * rdm₁ ψ 0 f f -/ simp [spinCount]
    --> ⊢ ∀ x ∈ {i | spin 4 i = 0}, rdm₁ ψ x f f = rdm₁ ψ 0 f f
    · intro i hi
      --> i : Fin 7;  hi : i ∈ {i | spin 4 i = 0}  ⊢ rdm₁ ψ i f f = rdm₁ ψ 0 f f
      have := ((Exchanges.of_pauli hP (i := 0) (j := i) (by simpa [spin] using hi)).rdm_eq 0 0).1
      --> this : rdm₁ ψ ((Equiv.swap 0 i) 0) = rdm₁ ψ 0
      rw [← this, Equiv.swap_apply_left]
  have h3 : ∫ x, φ x * reduce 0 f ψ x = ∫ r, f r ^ 2 := by
    obtain ⟨C, hC⟩ := hψ.compact.exists_bound_of_continuous hψ.smooth.continuous
    --> C : ℝ;  hC : ∀ (x : Config 7), ‖ψ x‖ ≤ C
    have hi : Integrable (fun p : Space × Config 6 => f p.1 * φ p.2 * ψ (Fin.cons p.1 p.2)) (volume.prod volume) :=
      (Integrable.mul_prod hf.integrable hφ.rapid.integrable).mul_bdd
        (hψ.smooth.continuous.comp hc).aestronglyMeasurable (.of_forall fun _ => hC _)
    have := integral_integral_swap (f := fun r x => f r * φ x * ψ (Fin.cons r x)) hi
    --> this : ∫ (x : Space), ∫ (y : Config 6), f x * φ y * ψ (Fin.cons x y) ∂volume ∂volume = ∫ (y : Config 6), ∫ (x : Space), f x * φ y * ψ (Fin.cons x y) ∂volume ∂volume
    refine Eq.trans ?_ (this.symm.trans ?_)
    --> ⊢ … = ∫ (y : Config 6), ∫ (x : Space), f x * φ y * ψ (Fin.cons x y) ∂volume ∂volume
    · simp only [reduce, ← integral_const_mul, Fin.insertNth_zero', mul_assoc, mul_left_comm]
    --> ⊢ ∫ (x : Space), ∫ (y : Config 6), f x * φ y * ψ (Fin.cons x y) ∂volume ∂volume = ∫ (r : Space), f r ^ 2
    · simp only [mul_assoc, integral_const_mul, sq, f]
  have h4 := cauchy_schwarz (μ := volume) hφ.rapid.memLp (hψ.rapid.reduce wf 0).memLp
  --> h4 : (∫ (x : Config 6), φ x * reduce 0 f ψ x) ^ 2 ≤ (∫ (x : Config 6), φ x ^ 2) * ∫ (x : Config 6), reduce 0 f ψ x ^ 2
  rw [h3, ht.2.2.2] at h4
  --> h4 : (∫ (r : Space), f r ^ 2) ^ 2 ≤ 1 * ∫ (x : Config 6), reduce 0 f ψ x ^ 2
  rw [h2, hs.2.2.2, rdm₁_eq_reduce hψ.rapid wf wf] at h1
  --> h1 : 4 * ∫ (z : Config 6), reduce 0 f ψ z * reduce 0 f ψ z ≤ (∫ (y : Space), f y ^ 2) * 1
  simp only [← sq] at h1
  --> h1 : 4 * ∫ (z : Config 6), reduce 0 f ψ z ^ 2 ≤ (∫ (y : Space), f y ^ 2) * 1
  nlinarith

theorem quantity_mem : 0 ≤ quantity ∧ quantity ≤ 1 := by
  unfold quantity transitionValue
  refine ⟨Real.sSup_nonneg' ⟨0, ⟨1, one_pos, fun _ _ _ _ _ _ => by positivity⟩, le_rfl⟩, ?_⟩
  --> ⊢ sSup {a | ∃ ε > 0, ∀ (ψ : (Fin 7 → Space) → ℝ) (φ : (Fin 6 → Space) → ℝ), before.IsState ψ → after.IsState φ → before.energy ψ ≤ before.groundEnergy + ε → after.energy φ ≤ after.groundEnergy + ε → a ≤ (fun ψ φ => 4 * ∫ (r : Space), (∫ (x : Fin 6 → Space), φ x * ψ (Fin.cons r x)) ^ 2) ψ φ} ≤ 1
  by_contra h
  --> h : ¬sSup {a | ∃ ε > 0, ∀ (ψ : (Fin 7 → Space) → ℝ) (φ : (Fin 6 → Space) → ℝ), before.IsState ψ → after.IsState φ → before.energy ψ ≤ before.groundEnergy + ε → after.energy φ ≤ after.groundEnergy + ε → a ≤ (fun ψ φ => 4 * ∫ (r : Space), (∫ (x : Fin 6 → Space), φ x * ψ (Fin.cons r x)) ^ 2) ψ φ} ≤ 1
  --> ⊢ False
  refine h (Real.sSup_le ?_ zero_le_one)
  --> ⊢ ∀ x ∈ {a | ∃ ε > 0, ∀ (ψ : (Fin 7 → Space) → ℝ) (φ : (Fin 6 → Space) → ℝ), before.IsState ψ → after.IsState φ → before.energy ψ ≤ before.groundEnergy + ε → after.energy φ ≤ after.groundEnergy + ε → a ≤ (fun ψ φ => 4 * ∫ (r : Space), (∫ (x : Fin 6 → Space), φ x * ψ (Fin.cons r x)) ^ 2) ψ φ}, x ≤ 1
  rintro a ⟨ε, hε, ha⟩
  --> a ε : ℝ;  hε : ε > 0
  --> ha : ∀ (ψ : (Fin 7 → Space) → ℝ) (φ : (Fin 6 → Space) → ℝ), before.IsState ψ → after.IsState φ → before.energy ψ ≤ before.groundEnergy + ε → after.energy φ ≤ after.groundEnergy + ε → a ≤ (fun ψ φ => 4 * ∫ (r : Space), (∫ (x : Fin 6 → Space), φ x * ψ (Fin.cons r x)) ^ 2) ψ φ
  --> ⊢ a ≤ 1
  by_contra hn
  --> hn : ¬a ≤ 1  ⊢ False
  refine h ((Real.sSup_of_not_bddAbove ?_).le.trans zero_le_one)
  --> ⊢ ¬BddAbove {a | ∃ ε > 0, ∀ (ψ : (Fin 7 → Space) → ℝ) (φ : (Fin 6 → Space) → ℝ), before.IsState ψ → after.IsState φ → before.energy ψ ≤ before.groundEnergy + ε → after.energy φ ≤ after.groundEnergy + ε → a ≤ (fun ψ φ => 4 * ∫ (r : Space), (∫ (x : Fin 6 → Space), φ x * ψ (Fin.cons r x)) ^ 2) ψ φ}
  rintro ⟨b, hb⟩
  --> b : ℝ
  --> hb : b ∈ upperBounds {a | ∃ ε > 0, ∀ (ψ : (Fin 7 → Space) → ℝ) (φ : (Fin 6 → Space) → ℝ), before.IsState ψ → after.IsState φ → before.energy ψ ≤ before.groundEnergy + ε → after.energy φ ≤ after.groundEnergy + ε → a ≤ (fun ψ φ => 4 * ∫ (r : Space), (∫ (x : Fin 6 → Space), φ x * ψ (Fin.cons r x)) ^ 2) ψ φ}
  --> ⊢ False
  have : b + 1 ≤ b := hb ⟨ε, hε, fun ψ φ p q r s => (hn ((ha ψ φ p q r s).trans (pole_le p q))).elim⟩
  linarith

theorem main : Facts → Claim (0) ∧ ¬Claim (1.0000000000000000000000000000000000000000000000000000000000000000000000000000000000000000000000000001) :=
  fun _ => ⟨quantity_mem.1, fun h => absurd (le_trans h quantity_mem.2) (by norm_num)⟩
end
```
